# Ionisation energy of Be₂BH₃: bounds proved in Lean

## Problem

I want rigorous lower and upper bounds on the ionisation energy of the molecule Be₂BH₃ (SMILES [BeH][BH][BeH]), in hartree. That is the ground-state energy with 15 electrons minus that with 16, at the same positions of the nuclei. The Hamiltonian is the nonrelativistic Coulomb one, with fixed point nuclei, and each energy includes their repulsion. The Lean file below gives their positions in bohr. Each energy is the infimum over states of every spin.

## Result

The exact value is between 0 and 16.8401.

## The claim in Lean 4

```lean
import Mathlib

open MeasureTheory

abbrev Space := EuclideanSpace ℝ (Fin 3)

/-- `N` quantum particles: their masses, their potential energy, and a condition on their wave function. -/
structure Particles (N : ℕ) where
  mass : Fin N → ℝ
  potential : (Fin N → Space) → ℝ
  Allowed : ((Fin N → Space) → ℝ) → Prop

def Particles.IsState {N : ℕ} (S : Particles N) (ψ : (Fin N → Space) → ℝ) : Prop :=
  ContDiff ℝ (⊤ : ℕ∞) ψ ∧ HasCompactSupport ψ ∧ S.Allowed ψ ∧ ∫ x, ψ x ^ 2 = 1

noncomputable def kinetic {N : ℕ} (mass : Fin N → ℝ) (ψ : (Fin N → Space) → ℝ)
    (x : Fin N → Space) : ℝ :=
  ∑ i, ∑ k, fderiv ℝ ψ x (Pi.single i (EuclideanSpace.single k 1)) ^ 2 / (2 * mass i)

noncomputable def Particles.energy {N : ℕ} (S : Particles N) (ψ : (Fin N → Space) → ℝ) : ℝ :=
  ∫ x, (kinetic S.mass ψ x + S.potential x * ψ x ^ 2)

noncomputable def Particles.groundEnergy {N : ℕ} (S : Particles N) : ℝ :=
  sInf (S.energy '' {ψ | S.IsState ψ})

/-- The Pauli principle for electrons, of which the first `up` have spin up and the rest spin down. -/
def Pauli {N : ℕ} (up : ℕ) (ψ : (Fin N → Space) → ℝ) : Prop :=
  ∀ i j : Fin N, i ≠ j → (i.val < up ↔ j.val < up) → ∀ x, ψ (x ∘ Equiv.swap i j) = -ψ x

/-- The Coulomb energy of electrons at `x`, among nuclei given as (charge, position). -/
noncomputable def coulomb {N : ℕ} (nuclei : List (ℝ × Space)) (x : Fin N → Space) : ℝ :=
  ∑ i, ((∑ j ∈ Finset.Iio i, 1 / ‖x i - x j‖) - (nuclei.map fun n => n.1 / ‖x i - n.2‖).sum)

/-- The Coulomb repulsion of the nuclei, with each pair counted once. -/
noncomputable def nuclearRepulsion : List (ℝ × Space) → ℝ
  | [] => 0
  | n :: rest => (rest.map fun m => n.1 * m.1 / ‖n.2 - m.2‖).sum + nuclearRepulsion rest

/-- `N` electrons, `up` of them with spin up, among fixed nuclei. -/
noncomputable def molecule (N up : ℕ) (nuclei : List (ℝ × Space)) : Particles N where
  mass _ := 1
  potential x := coulomb nuclei x + nuclearRepulsion nuclei
  Allowed := Pauli up

/-- The same particles, with a further condition on their wave function. -/
def Particles.restrict {N : ℕ} (S : Particles N) (P : ((Fin N → Space) → ℝ) → Prop) : Particles N :=
  { S with Allowed := fun ψ => S.Allowed ψ ∧ P ψ }

/-- The same particles, with `V` added to their potential energy. -/
def Particles.perturb {N : ℕ} (S : Particles N) (V : (Fin N → Space) → ℝ) : Particles N :=
  { S with potential := fun x => S.potential x + V x }

/-- The energy levels, by the min-max principle. They are counted from 0, with multiplicity. -/
noncomputable def Particles.level {N : ℕ} (S : Particles N) (k : ℕ) : ℝ :=
  sInf {E | ∃ ψ : Fin (k + 1) → (Fin N → Space) → ℝ, ∀ c : Fin (k + 1) → ℝ, ∑ a, c a ^ 2 = 1 →
    S.IsState (∑ a, c a • ψ a) ∧ S.energy (∑ a, c a • ψ a) ≤ E}

noncomputable def mean {N : ℕ} (f ψ : (Fin N → Space) → ℝ) : ℝ :=
  ∫ x, f x * ψ x ^ 2

/-- The value of `A` in the ground state, or its least value if there are several: the lower limit of
`A ψ` as the energy of `ψ` tends to the lowest. -/
noncomputable def Particles.groundValue {N : ℕ} (S : Particles N) (A : ((Fin N → Space) → ℝ) → ℝ) : ℝ :=
  sSup {a | ∃ ε > 0, ∀ ψ, S.IsState ψ → S.energy ψ ≤ S.groundEnergy + ε → a ≤ A ψ}

noncomputable def nuclei : List (ℝ × Space) :=
  [(4, !₂[0, 3.169, 0.577]), (5, !₂[0, 0, -0.973]), (4, !₂[0, -3.169, 0.577]),
   (1, !₂[0, 5.398, 1.756]), (1, !₂[0, 0, -3.266]), (1, !₂[0, -5.398, 1.756])]

noncomputable def quantity : ℝ :=
  (molecule 15 8 nuclei).groundEnergy
    - (molecule 16 8 nuclei).groundEnergy

def Claim (bound : ℝ) : Prop :=
  bound ≤ quantity
```

No numerical facts are assumed, so `Facts` below is just `True`.

## Proof

Comments that start with `-->` or `/->` are Lean's own output: what is new in the first goal and its hypotheses before the next tactic, apart from very long entries. In them, … is a subterm that hasn't changed since that goal or hypothesis was last shown.

```lean
-- Left out here: 797 repetitive declarations (Config, unit, unitOf, …, trial_internal).
section
noncomputable section
open QM
abbrev ini (x:Config 16):Config 15 := fun a=>x a.castSucc
def vv (y:Space):ℝ := (nuclei.map fun n=>n.1/‖y-n.2‖).sum
lemma pot (x:Config 16):(molecule 16 8 nuclei).potential x=(molecule 15 8 nuclei).potential (ini x)+(∑j:Fin 15,1/‖x 15-x j.castSucc‖)-vv (x 15) := by
  simp only [molecule,coulomb]
  --> ⊢ ∑ i, (∑ j < i, 1 / ‖x i - x j‖ - (List.map (fun n => n.1 / ‖x i - n.2‖) nuclei).sum) + nuclearRepulsion nuclei = ∑ i, (∑ j < i, 1 / ‖ini x i - ini x j‖ - (List.map (fun n => n.1 / ‖ini x i - n.2‖) nuclei).sum) + nuclearRepulsion nuclei + ∑ j, 1 / ‖x 15 - x j.castSucc‖ - vv (x 15)
  rw [Fin.sum_univ_castSucc]
  --> ⊢ ∑ i, (∑ j < i.castSucc, 1 / ‖x i.castSucc - x j‖ - (List.map (fun n => n.1 / ‖x i.castSucc - n.2‖) nuclei).sum) + (∑ j < Fin.last 15, 1 / ‖x (Fin.last 15) - x j‖ - (List.map (fun n => n.1 / ‖x (Fin.last 15) - n.2‖) nuclei).sum) + nuclearRepulsion nuclei = …
  simp only [Fin.sum_Iio_castSucc,Fin.Iio_last_eq_map,Finset.sum_map]
  --> ⊢ ∑ x_1, (∑ i < x_1, 1 / ‖x x_1.castSucc - x i.castSucc‖ - (List.map (fun n => n.1 / ‖x x_1.castSucc - n.2‖) nuclei).sum) + (∑ x_1, 1 / ‖x (Fin.last 15) - x (Fin.castSuccEmb x_1)‖ - …) + nuclearRepulsion nuclei = …
  change _+((∑j:Fin 15,1/‖x 15-x j.castSucc‖)-vv (x 15))+_=_
  --> ⊢ … + (∑ j, 1 / ‖x 15 - x j.castSucc‖ - vv (x 15)) + nuclearRepulsion nuclei = …
  simp only [ini];/-> ⊢ … = ∑ x_1, (∑ i < x_1, 1 / ‖x x_1.castSucc - x i.castSucc‖ - (List.map (fun n => n.1 / ‖x x_1.castSucc - n.2‖) nuclei).sum) + nuclearRepulsion nuclei + ∑ j, 1 / ‖x 15 - x j.castSucc‖ - vv (x 15) -/ ring
lemma en {N} {u:Config N→ℝ} (h:Test u):(molecule N 8 nuclei).energy u=∑i,(∫x,gradSqOf i u x)/2+∫x,(molecule N 8 nuclei).potential x*u x^2 := by
  rw [energy_eq (regular_molecule _ _ _).weight h.trial];/-> ⊢ ∑ i, (∫ (x : Config N), gradSqOf i u x) / (2 * (molecule N 8 nuclei).mass i) + … = ∑ i, (∫ (x : Config N), gradSqOf i u x) / 2 + ∫ (x : Fin N → Space), (molecule N 8 nuclei).potential x * u x ^ 2 -/ simp [molecule]
lemma pr (A:Config 15→ℝ) (B:Space→ℝ):∫x:Config 16,A (ini x)*B (x 15)=(∫x,A x)*∫y,B y := by
  rw [mul_comm,←integral_prod_mul]
  --> ⊢ ∫ (x : Config 16), A (ini x) * B (x 15) = ∫ (z : Space × Config 15), B z.1 * A z.2 ∂volume.prod volume
  refine Eq.trans ?_ ((volume_preserving_piFinSuccAbove (fun _:Fin 16=>Space) (Fin.last 15)).integral_comp' (fun p=>B p.1*A p.2))
  --> ⊢ … = ∫ (x : Fin (15 + 1) → Space), B ((MeasurableEquiv.piFinSuccAbove (fun x => Space) (Fin.last 15)) x).1 * A ((MeasurableEquiv.piFinSuccAbove (fun x => Space) (Fin.last 15)) x).2 ∂volume
  congr 1;ext x
  --> x : Config 16  ⊢ A (ini x) * B (x 15) = …
  change _=B (x 15)*A (fun j=>x ((Fin.last 15).succAbove j))
  --> ⊢ A (ini x) * B (x 15) = B (x 15) * A fun j => x ((Fin.last 15).succAbove j)
  rw [Fin.succAbove_last,mul_comm]
def sg (j:Fin 16):ℤ := if j<8 then 0 else if j=15 then 1 else -1
abbrev sw (j:Fin 16) := Equiv.swap j 15
abbrev Ok (a b j c d:Fin 16):Prop := c≠15∧d≠15∧c≠d∧(c.val<8↔d.val<8)∧sg (Equiv.swap a b j)=sg j∧∀k,Equiv.swap a b (sw j k)=sw (Equiv.swap a b j) (Equiv.swap c d k)
def Ok2 (a b j:Fin 16):Prop := (sg (Equiv.swap a b j)= -sg j∧∀k,Equiv.swap a b (sw j k)=sw (Equiv.swap a b j) k)∨(sg j=0∧sg (Equiv.swap a b j)=0)
instance (a b j):Decidable (Ok2 a b j) := by unfold Ok2;/-> ⊢ Decidable ((sg ((Equiv.swap a b) j) = -sg j ∧ ∀ (k : Fin 16), (Equiv.swap a b) ((sw j) k) = (sw ((Equiv.swap a b) j)) k) ∨ sg j = 0 ∧ sg ((Equiv.swap a b) j) = 0) -/ infer_instance
instance okd (a b j c d):Decidable (Ok a b j c d) := by unfold Ok;/-> ⊢ Decidable (c ≠ 15 ∧ d ≠ 15 ∧ c ≠ d ∧ (↑c < 8 ↔ ↑d < 8) ∧ sg ((Equiv.swap a b) j) = sg j ∧ ∀ (k : Fin 16), (Equiv.swap a b) ((sw j) k) = (sw ((Equiv.swap a b) j)) ((Equiv.swap c d) k)) -/ infer_instance
lemma comb:∀a b j:Fin 16,a≠b→(a.val<8↔b.val<8)→Ok2 a b j∨Ok a b j a b∨Ok a b j (sw j a) (sw j b) := by decide +kernel
lemma pau (u:Config 15→ℝ) (f:Space→ℝ) (h:Pauli 8 u):Pauli 8 fun x:Config 16=>∑j,(sg j:ℝ)*(u (ini (x∘sw j))*f ((x∘sw j) 15)) := by
  intro a b n s x
  --> a b : Fin 16;  n : a ≠ b;  s : ↑a < 8 ↔ ↑b < 8;  x : Fin 16 → Space
  --> ⊢ (fun x => …) (x ∘ ⇑(Equiv.swap a b)) = -(fun x => ∑ j, ↑(sg j) * (u (ini (x ∘ ⇑(sw j))) * f ((x ∘ ⇑(sw j)) 15))) x
  beta_reduce
  --> ⊢ ∑ j, ↑(sg j) * (u (ini ((x ∘ ⇑(Equiv.swap a b)) ∘ ⇑(sw j))) * f (((x ∘ ⇑(Equiv.swap a b)) ∘ ⇑(sw j)) 15)) = -…
  rw [←Finset.sum_neg_distrib]
  --> ⊢ … = ∑ x_1, -(↑(sg x_1) * (u (ini (x ∘ ⇑(sw x_1))) * f ((x ∘ ⇑(sw x_1)) 15)))
  apply Fintype.sum_equiv (Equiv.swap a b)
  --> ⊢ ∀ (x_1 : Fin 16), ↑(sg x_1) * (u (ini ((x ∘ ⇑(Equiv.swap a b)) ∘ ⇑(sw x_1))) * f (((x ∘ ⇑(Equiv.swap a b)) ∘ ⇑(sw x_1)) 15)) = -(↑(sg ((Equiv.swap a b) x_1)) * (u (ini (x ∘ ⇑(sw ((Equiv.swap a b) x_1)))) * f ((x ∘ ⇑(sw ((Equiv.swap a b) x_1))) 15)))
  intro j
  --> j : Fin 16
  --> ⊢ ↑(sg j) * (u (ini ((x ∘ ⇑(Equiv.swap a b)) ∘ ⇑(sw j))) * f (((x ∘ ⇑(Equiv.swap a b)) ∘ ⇑(sw j)) 15)) = -(↑(sg ((Equiv.swap a b) j)) * (u (ini (x ∘ ⇑(sw ((Equiv.swap a b) j)))) * f ((x ∘ ⇑(sw ((Equiv.swap a b) j))) 15)))
  have:Ok2 a b j∨∃c d,Ok a b j c d := (comb a b j n s).imp id (fun h=>h.elim (⟨_,_,·⟩) (⟨_,_,·⟩))
  unfold ini
  --> ⊢ ↑(sg j) * ((u fun a_1 => ((x ∘ ⇑(Equiv.swap a b)) ∘ ⇑(sw j)) a_1.castSucc) * …) = -(↑(sg ((Equiv.swap a b) j)) * ((u fun a_1 => (x ∘ ⇑(sw ((Equiv.swap a b) j))) a_1.castSucc) * …))
  rcases this with (⟨p,q⟩|⟨p,q⟩)|⟨c,d,hc,hd,m,t,p,q⟩
  --> p : sg ((Equiv.swap a b) j) = -sg j
  --> q : ∀ (k : Fin 16), (Equiv.swap a b) ((sw j) k) = (sw ((Equiv.swap a b) j)) k
  · simp only [Function.comp,p,q];/-> ⊢ ↑(sg j) * ((u fun a_1 => x ((sw ((Equiv.swap a b) j)) a_1.castSucc)) * f (x ((sw ((Equiv.swap a b) j)) 15))) = -(↑(-sg j) * ((u fun a_1 => x ((sw ((Equiv.swap a b) j)) a_1.castSucc)) * f (x ((sw ((Equiv.swap a b) j)) 15)))) -/ simp
  --> p : sg j = 0;  q : sg ((Equiv.swap a b) j) = 0
  · simp [p,q]
  --> c d : Fin 16;  hc : c ≠ 15;  hd : d ≠ 15;  m : c ≠ d;  t : ↑c < 8 ↔ ↑d < 8
  --> p : sg ((Equiv.swap a b) j) = sg j
  --> q : ∀ (k : Fin 16), (Equiv.swap a b) ((sw j) k) = (sw ((Equiv.swap a b) j)) ((Equiv.swap c d) k)
  obtain ⟨c,rfl⟩:=Fin.exists_castSucc_eq.2 hc
  --> c : Fin 15;  hc : c.castSucc ≠ 15;  m : c.castSucc ≠ d;  t : ↑c.castSucc < 8 ↔ ↑d < 8
  --> q : ∀ (k : Fin 16), (Equiv.swap a b) ((sw j) k) = (sw ((Equiv.swap a b) j)) ((Equiv.swap c.castSucc d) k)
  obtain ⟨d,rfl⟩:=Fin.exists_castSucc_eq.2 hd
  --> d : Fin 15;  hd : d.castSucc ≠ 15;  m : c.castSucc ≠ d.castSucc
  --> t : ↑c.castSucc < 8 ↔ ↑d.castSucc < 8
  --> q : ∀ (k : Fin 16), (Equiv.swap a b) ((sw j) k) = (sw ((Equiv.swap a b) j)) ((Equiv.swap c.castSucc d.castSucc) k)
  have:=h c d (by simpa using m) t (fun k=>x (sw (Equiv.swap a b j) k.castSucc))
  --> this : u ((fun k => x ((sw ((Equiv.swap a b) j)) k.castSucc)) ∘ ⇑(Equiv.swap c d)) = -u fun k => x ((sw ((Equiv.swap a b) j)) k.castSucc)
  simp only [Function.comp_def] at this
  --> this : (u fun x_1 => x ((sw ((Equiv.swap a b) j)) ((Equiv.swap c d) x_1).castSucc)) = …
  simp only [Function.comp,p,q,Equiv.swap_apply_of_ne_of_ne hc.symm hd.symm,(Fin.castSucc_injective 15).swap_apply,this]
  --> ⊢ ↑(sg j) * ((-u fun k => x ((sw ((Equiv.swap a b) j)) k.castSucc)) * f (x ((sw ((Equiv.swap a b) j)) 15))) = -(↑(sg j) * ((u fun a_1 => x ((sw ((Equiv.swap a b) j)) a_1.castSucc)) * f (x ((sw ((Equiv.swap a b) j)) 15))))
  ring
lemma pz {N} {u:Config N→ℝ} {x} (h:x∉tsupport u):u x=0∧∀v,pd v u x=0 :=
  ⟨image_eq_zero_of_notMem_tsupport h,by simp [pd,fderiv_of_notMem_tsupport ℝ h]⟩
lemma anti (F:Config 16→ℝ) (h:Test F) (R:ℝ) (s:∀x,F x≠0→‖ini x‖≤R∧R+1≤‖x 15‖) (n:∫x,F x^2=1)
 (p:Pauli 8 fun x:Config 16=>∑j,(sg j:ℝ)*F (x∘sw j)):(molecule 16 8 nuclei).groundEnergy≤(molecule 16 8 nuclei).energy F := by
  let G (j) (x:Config 16):=F (x∘sw j)
  have t (j):Test (G j) := ⟨h.smooth.comp (by unfold Function.comp;fun_prop),h.compact.comp_homeomorph
    (⟨⟨(·∘sw j),(·∘sw j),fun x=>by simp [Function.comp_def],fun x=>by simp [Function.comp_def]⟩,continuous_pi fun _=>continuous_apply _,continuous_pi fun _=>continuous_apply _⟩:Config 16≃ₜConfig 16)⟩
  have c (j):tsupport (G j)⊆{x|‖ini (x∘sw j)‖≤R}∩{x|R+1≤‖x (sw j 15)‖} :=
    closure_minimal (fun x hx=>s _ hx) ((isClosed_le (by unfold ini Function.comp;fun_prop) (by fun_prop)).inter (isClosed_le (by fun_prop) (by fun_prop)))
  have d (i j) (m:i≠j) (x):x∉tsupport (G i)∨x∉tsupport (G j) := by
    by_contra! H
    --> H : x ∈ tsupport (G i) ∧ x ∈ tsupport (G j)  ⊢ False
    obtain ⟨k,hk⟩:=(by decide +kernel:∀i j:Fin 16,i≠j→∃k:Fin 15,sw i k.castSucc=j) i j m
    --> k : Fin 15;  hk : (sw i) k.castSucc = j
    have a:=(norm_le_pi_norm _ k).trans (c i H.1).1
    --> a : ‖ini (x ∘ ⇑(sw i)) k‖ ≤ R
    have b:=(c j H.2).2
    --> b : x ∈ {x | R + 1 ≤ ‖x ((sw j) 15)‖}
    simp [ini,hk] at a b
    --> a : ‖x j‖ ≤ R;  b : R + 1 ≤ ‖x j‖
    linarith
  have r:=regular_molecule 16 8 nuclei
  --> r : Regular (molecule 16 8 nuclei)
  have a (i j):∫x,G i x*G j x=if i=j then 1 else 0 := by
    split_ifs with m
    --> m : i = j  ⊢ ∫ (x : Config 16), G i x * G j x = 1
    · subst m;simp only [←sq];/-> ⊢ ∫ (x : Config 16), G i x ^ 2 = 1 -/ exact (integral_relabel _ (F ·^2)).trans n
    --> m : ¬i = j  ⊢ ∫ (x : Config 16), G i x * G j x = 0
    · apply integral_eq_zero_of_ae;filter_upwards with x
      --> x : Config 16  ⊢ G i x * G j x = 0 x
      rcases d i j m x with z|z <;> simp [pz z]
  have b (i j):form (molecule 16 8 nuclei) (G i) (G j)=if i=j then (molecule 16 8 nuclei).energy F else 0 := by
    split_ifs with m
    --> m : i = j  ⊢ form (molecule 16 8 nuclei) (G i) (G j) = (molecule 16 8 nuclei).energy F
    · subst m
      --> ⊢ form (molecule 16 8 nuclei) (G i) (G i) = (molecule 16 8 nuclei).energy F
      rw [form_self,Particles.energy,Particles.energy]
      --> ⊢ ∫ (x : Fin 16 → Space), kinetic (molecule 16 8 nuclei).mass (G i) x + (molecule 16 8 nuclei).potential x * G i x ^ 2 = ∫ (x : Fin 16 → Space), kinetic (molecule 16 8 nuclei).mass F x + (molecule 16 8 nuclei).potential x * F x ^ 2
      refine Eq.trans ?_ (integral_relabel (sw i) _)
      --> ⊢ … = ∫ (x : Config 16), kinetic (molecule 16 8 nuclei).mass F (x ∘ ⇑(sw i)) + (molecule 16 8 nuclei).potential (x ∘ ⇑(sw i)) * F (x ∘ ⇑(sw i)) ^ 2
      congr 1;ext x
      --> x : Fin 16 → Space
      --> ⊢ kinetic (molecule 16 8 nuclei).mass (G i) x + (molecule 16 8 nuclei).potential x * G i x ^ 2 = kinetic (molecule 16 8 nuclei).mass F (x ∘ ⇑(sw i)) + (molecule 16 8 nuclei).potential (x ∘ ⇑(sw i)) * F (x ∘ ⇑(sw i)) ^ 2
      rw [molecule_potential_comp];congr 1
      --> ⊢ kinetic (molecule 16 8 nuclei).mass (G i) x = kinetic (molecule 16 8 nuclei).mass F (x ∘ ⇑(sw i))
      symm;apply Fintype.sum_equiv (sw i);intro l
      --> l : Fin 16
      --> ⊢ ∑ k, (fderiv ℝ F (x ∘ ⇑(sw i))) (Pi.single l (EuclideanSpace.single k 1)) ^ 2 / (2 * (molecule 16 8 nuclei).mass l) = ∑ k, (fderiv ℝ (G i) x) (Pi.single ((sw i) l) (EuclideanSpace.single k 1)) ^ 2 / (2 * (molecule 16 8 nuclei).mass ((sw i) l))
      refine Finset.sum_congr rfl fun k _=>?_
      --> k : Fin 3;  x✝ : k ∈ Finset.univ
      --> ⊢ (fderiv ℝ F (x ∘ ⇑(sw i))) (Pi.single l (EuclideanSpace.single k 1)) ^ 2 / (2 * (molecule 16 8 nuclei).mass l) = (fderiv ℝ (G i) x) (Pi.single ((sw i) l) (EuclideanSpace.single k 1)) ^ 2 / (2 * (molecule 16 8 nuclei).mass ((sw i) l))
      exact congrArg (fun z:ℝ=>z^2/(2*1)) (pd_relabel (ψ:=F) (sw i) l k x).symm
    --> m : ¬i = j  ⊢ form (molecule 16 8 nuclei) (G i) (G j) = 0
    · apply integral_eq_zero_of_ae;filter_upwards with x
      --> x : Config 16
      --> ⊢ ∑ i_1, ∑ k, pd (unitOf i_1 k) (G i) x * pd (unitOf i_1 k) (G j) x / (2 * (molecule 16 8 nuclei).mass i_1) + (molecule 16 8 nuclei).potential x * (G i x * G j x) = 0 x
      rcases d i j m x with z|z <;> simp [pz z]
  have T:Test fun x=>∑j,(sg j:ℝ)*G j x := by fun_prop
  have q:=r.le_groundEnergy_iff.1 le_rfl _ T p
  --> q : (molecule 16 8 nuclei).groundEnergy * ∫ (x : Fin 16 → Space), (∑ j, ↑(sg j) * G j x) ^ 2 ≤ (molecule 16 8 nuclei).energy fun x => ∑ j, ↑(sg j) * G j x
  simp only [sq] at q
  --> q : (molecule 16 8 nuclei).groundEnergy * ∫ (x : Fin 16 → Space), (∑ j, ↑(sg j) * G j x) * ∑ j, ↑(sg j) * G j x ≤ …
  rw [←form_self,form_sum_sum r.weight _ _ _ _ (fun i _=>(t i).trial) (fun i _=>(t i).trial),integral_sum_mul_sum _ _ _ _ (fun i _ j _=>(t j).integrable_mul (t i).smooth.continuous)] at q
  --> q : (molecule 16 8 nuclei).groundEnergy * ∑ i, ∑ j, (↑(sg i) * ∫ (x : Config 16), G i x * G j x) * ↑(sg j) ≤ ∑ i, ∑ j, ↑(sg i) * form (molecule 16 8 nuclei) (G i) (G j) * ↑(sg j)
  simp [a,b] at q
  --> q : (molecule 16 8 nuclei).groundEnergy * ∑ x, ↑(sg x) * ↑(sg x) ≤ ∑ x, ↑(sg x) * (molecule 16 8 nuclei).energy F * ↑(sg x)
  simp +decide [Fin.sum_univ_succ,sg] at q
  --> q : (molecule 16 8 nuclei).groundEnergy * (1 + (1 + (1 + (1 + (1 + (1 + (1 + 1))))))) ≤ (molecule 16 8 nuclei).energy F + ((molecule 16 8 nuclei).energy F + ((molecule 16 8 nuclei).energy F + ((molecule 16 8 nuclei).energy F + ((molecule 16 8 nuclei).energy F + ((molecule 16 8 nuclei).energy F + ((molecule 16 8 nuclei).energy F + (molecule 16 8 nuclei).energy F))))))
  linarith
lemma far (D e:ℝ) (he:0<e):∃f:Space→ℝ,Test f∧(∫y,f y^2)=1∧(∫y,gradSq f y)≤e∧∀y,f y≠0→D≤‖y‖ := by
  let b:ContDiffBump (0:Space):=⟨1,2,by norm_num,by norm_num⟩
  have T:Test b:=⟨b.contDiff,b.hasCompactSupport⟩
  have n:0<∫y,b y^2 := integral_pos_of_integrable_nonneg_nonzero (x:=0) (b.continuous.pow 2) (by simpa only [sq] using T.integrable_mul b.continuous) (fun _=>sq_nonneg _) (by rw [b.one_of_mem_closedBall (by simp [b])];/-> ⊢ 1 ^ 2 ≠ 0 -/ norm_num)
  have:∀ᶠt:ℝ in nhds 0,t^2*(∫y,gradSq b y)/(∫y,b y^2)<e := ContinuousAt.eventually_lt (by fun_prop) (by fun_prop) (by simpa)
  obtain ⟨t,ht,H⟩:=this.exists_gt
  --> t : ℝ;  ht : 0 < t;  H : (t ^ 2 * ∫ (y : Space), gradSq (↑b) y) / ∫ (y : Space), ↑b y ^ 2 < e
  obtain ⟨a,ha⟩:=NormedSpace.exists_lt_norm ℝ Space (t*D+2)
  --> a : Space;  ha : t * D + 2 < ‖a‖
  have S:=similarity₁ (.refl ℝ Space) a ht
  --> S : ∀ (f : Space → ℝ), ∫ (y : Space), f (t • (LinearIsometryEquiv.refl ℝ Space) y + a) = (∫ (y : Space), f y) / t ^ 3 ∧ (Test f → Test fun y => f (t • (LinearIsometryEquiv.refl ℝ Space) y + a)) ∧ ∀ (y : Space), gradSq (fun y => f (t • (LinearIsometryEquiv.refl ℝ Space) y + a)) y = t ^ 2 * gradSq f (t • (LinearIsometryEquiv.refl ℝ Space) y + a)
  simp only [LinearIsometryEquiv.coe_refl,id] at S
  --> S : ∀ (f : Space → ℝ), ∫ (y : Space), f (t • y + a) = (∫ (y : Space), f y) / t ^ 3 ∧ (Test f → Test fun y => f (t • y + a)) ∧ ∀ (y : Space), gradSq (fun y => f (t • y + a)) y = t ^ 2 * gradSq f (t • y + a)
  have U:=(S b).2.1 T
  --> U : Test fun y => ↑b (t • y + a)
  obtain ⟨c,hc⟩:∃c:ℝ,c^2=t^3/∫y,b y^2:=⟨_,Real.sq_sqrt (by positivity)⟩
  refine ⟨fun y=>c*b (t•y+a),⟨contDiff_const.mul U.smooth,U.compact.mul_left⟩,?_,?_,?_⟩
  --> ⊢ ∫ (y : Space), (fun y => c * ↑b (t • y + a)) y ^ 2 = 1
  · simp only [mul_pow,integral_const_mul,(S (b ·^2)).1,hc];/-> ⊢ (t ^ 3 / ∫ (y : Space), ↑b y ^ 2) * ((∫ (y : Space), ↑b y ^ 2) / t ^ 3) = 1 -/ field_simp
  --> ⊢ ∫ (y : Space), gradSq (fun y => c * ↑b (t • y + a)) y ≤ e
  · have k (g:Space→ℝ) (h:Test g) (y):gradSq (fun y=>c*g y) y=c^2*gradSq g y := by
      simp [gradSq,pd,fderiv_const_mul (h.smooth.differentiable (by simp) y),mul_pow,Finset.mul_sum]
    simp only [k _ U,(S b).2.2,integral_const_mul,(S (gradSq b)).1,hc]
    --> ⊢ (t ^ 3 / ∫ (y : Space), ↑b y ^ 2) * (t ^ 2 * ((∫ (y : Space), gradSq (↑b) y) / t ^ 3)) ≤ e
    refine le_trans (le_of_eq ?_) H.le;/-> ⊢ … = (t ^ 2 * ∫ (y : Space), gradSq (↑b) y) / ∫ (y : Space), ↑b y ^ 2 -/ field_simp
  --> ⊢ ∀ (y : Space), (fun y => c * ↑b (t • y + a)) y ≠ 0 → D ≤ ‖y‖
  · intro y h
    --> y : Space;  h : (fun y => c * ↑b (t • y + a)) y ≠ 0
    have k:t•y+a∈Function.support b:=right_ne_zero_of_mul h
    rw [b.support_eq] at k
    --> k : t • y + a ∈ Metric.ball 0 b.rOut
    have l:=norm_sub_le (t•y+a) (t•y)
    --> l : ‖t • y + a - t • y‖ ≤ ‖t • y + a‖ + ‖t • y‖
    simp [b,norm_smul,abs_of_pos ht] at k l
    --> k : ‖t • y + a‖ < 2;  l : ‖a‖ ≤ ‖t • y + a‖ + t * ‖y‖
    nlinarith
lemma low:0≤quantity := by
  have r:=regular_molecule 15 8 nuclei
  --> r : Regular (molecule 15 8 nuclei)
  refine sub_nonneg.2 (r.le_groundEnergy_iff_states.2 fun u ⟨s,c,p,n⟩=>le_of_forall_pos_le_add fun e he=>?_)
  --> u : (Fin 15 → Space) → ℝ;  x✝ : (molecule 15 8 nuclei).IsState u;  s : ContDiff ℝ (↑⊤) u
  --> c : HasCompactSupport u;  p : (molecule 15 8 nuclei).Allowed u
  --> n : ∫ (x : Fin 15 → Space), u x ^ 2 = 1;  e : ℝ;  he : 0 < e
  --> ⊢ (molecule 16 8 nuclei).groundEnergy ≤ (molecule 15 8 nuclei).energy u + e
  have hu:Test u:=⟨s,c⟩
  obtain ⟨R,hR⟩:=c.isBounded.exists_norm_le
  --> R : ℝ;  hR : ∀ x ∈ tsupport u, ‖x‖ ≤ R
  obtain ⟨f,hf,m,K,D⟩:=far (R+1+30/e) e he
  --> f : Space → ℝ;  hf : Test f;  m : ∫ (y : Space), f y ^ 2 = 1;  K : ∫ (y : Space), gradSq f y ≤ e
  --> D : ∀ (y : Space), f y ≠ 0 → R + 1 + 30 / e ≤ ‖y‖
  obtain ⟨Q,hQ⟩:=hf.compact.isBounded.exists_norm_le
  --> Q : ℝ;  hQ : ∀ x ∈ tsupport f, ‖x‖ ≤ Q
  have ep:0<30/e:=by positivity
  let F (x:Config 16):=u (ini x)*f (x 15)
  have A (x) (h:F x≠0):=hR _ (subset_tsupport u (left_ne_zero_of_mul h))
  --> A : ∀ (x : Config 16), F x ≠ 0 → ‖ini x‖ ≤ R
  have B (x) (h:F x≠0):=D _ (right_ne_zero_of_mul h)
  --> B : ∀ (x : Config 16), F x ≠ 0 → R + 1 + 30 / e ≤ ‖x 15‖
  have T:Test F := by
    refine ⟨(s.comp (by unfold ini;fun_prop)).mul (hf.smooth.comp (by fun_prop)),.of_support_subset_isCompact (isCompact_closedBall 0 (max R Q)) fun x h=>?_⟩
    --> x : Config 16;  h : x ∈ Function.support F  ⊢ x ∈ Metric.closedBall 0 (max R Q)
    rw [mem_closedBall_zero_iff,pi_norm_le_iff_of_nonempty]
    --> ⊢ ∀ (b : Fin 16), ‖x b‖ ≤ max R Q
    exact Fin.lastCases (le_max_of_le_right (hQ _ (subset_tsupport f (right_ne_zero_of_mul h)))) fun i=>le_max_of_le_left ((norm_le_pi_norm (ini x) i).trans (A x h))
  have N:∫x,F x^2=1 := by simp only [F,mul_pow];/-> ⊢ ∫ (x : Config 16), u (ini x) ^ 2 * f (x 15) ^ 2 = 1 -/ rw [pr (u ·^2) (f ·^2),n,m,one_mul]
  refine (anti F T R (fun x h=>⟨A x h,by linarith [B x h]⟩) N (pau u f p)).trans ?_
  --> ⊢ (molecule 16 8 nuclei).energy F ≤ (molecule 15 8 nuclei).energy u + e
  have d (v x):pd v F x=u (ini x)*pd (v 15) f (x 15)+f (x 15)*pd (ini v) u (ini x) := by
    have a:=(s.differentiable (by simp) (ini x)).hasFDerivAt.comp x (Slice.several _ (Fin.castSucc_injective 15)).get.hasFDerivAt
    --> a : HasFDerivAt (u ∘ ini) (fderiv ℝ u (ini x) ∘SL (Slice.several Fin.castSucc ⋯).get) x
    have b:=(hf.smooth.differentiable (by simp) (x 15)).hasFDerivAt.comp x (hasFDerivAt_apply (𝕜:=ℝ) 15 x)
    --> b : HasFDerivAt (f ∘ fun f => f 15) (fderiv ℝ f (x 15) ∘SL ContinuousLinearMap.proj 15) x
    exact congrArg (· v) (a.mul b).fderiv
  have ne:∀i:Fin 15,i.castSucc≠15:=by decide
  have a (i:Fin 15) (x):gradSqOf i.castSucc F x=gradSqOf i u (ini x)*f (x 15)^2 := by
    have this (k:Fin 3):ini (unitOf i.castSucc k)=unitOf i k:=by funext j;/-> j : Fin 15  ⊢ ini (unitOf i.castSucc k) j = unitOf i k j -/ simp [ini,unitOf,Pi.single_apply]
    simp only [gradSqOf,d,this,Finset.sum_mul]
    --> ⊢ ∑ x_1, (u (ini x) * pd (unitOf i.castSucc x_1 15) f (x 15) + f (x 15) * pd (unitOf i x_1) u (ini x)) ^ 2 = ∑ i_1, pd (unitOf i i_1) u (ini x) ^ 2 * f (x 15) ^ 2
    simp [unitOf,(ne i).symm,pd,mul_pow,mul_comm]
  have b (x):gradSqOf (Fin.last 15) F x=u (ini x)^2*gradSq f (x 15) := by
    have this (k:Fin 3):ini (unitOf (Fin.last 15) k)=0:=by funext j;/-> j : Fin 15  ⊢ ini (unitOf (Fin.last 15) k) j = 0 j -/ simp [ini,unitOf,ne]
    simp only [gradSqOf,d,this]
    --> ⊢ ∑ x_1, (u (ini x) * pd (unitOf (Fin.last 15) x_1 15) f (x 15) + f (x 15) * pd 0 u (ini x)) ^ 2 = u (ini x) ^ 2 * gradSq f (x 15)
    simp [unitOf,gradSq,pd,mul_pow,Finset.mul_sum]
  have W:=(regular_molecule 16 8 nuclei).weight
  --> W : Weight (molecule 16 8 nuclei).potential
  have W':Weight fun x:Config 16=>(molecule 15 8 nuclei).potential (ini x) := by
    simp only [molecule,coulomb,ini,nuclei,List.map,List.sum_cons,List.sum_nil];fun_prop
  have I (V:Config 16→ℝ) (h:Weight V):Integrable fun x=>V x*F x^2:=by clear_value F;fun_prop
  have J:=I (fun _=>e/2) (by fun_prop)
  --> J : Integrable (fun x => e / 2 * F x ^ 2) volume
  have v:∫x,(molecule 16 8 nuclei).potential x*F x^2≤∫x,((molecule 15 8 nuclei).potential (ini x)*F x^2+e/2*F x^2) := by
    refine integral_mono (I _ W) ((I _ W').add J) fun x=>?_
    --> x : Fin 16 → Space
    --> ⊢ (molecule 16 8 nuclei).potential x * F x ^ 2 ≤ (molecule 15 8 nuclei).potential (ini x) * F x ^ 2 + e / 2 * F x ^ 2
    by_cases h:F x=0
    --> h : F x = 0
    · simp [h]
    --> h : ¬F x = 0
    simp only [←add_mul,pot]
    --> ⊢ (… + ∑ j, 1 / ‖x 15 - x j.castSucc‖ - vv (x 15)) * F x ^ 2 ≤ ((molecule 15 8 nuclei).potential (ini x) + e / 2) * F x ^ 2
    refine mul_le_mul_of_nonneg_right ?_ (sq_nonneg _)
    --> ⊢ … - vv (x 15) ≤ … + e / 2
    have z:0≤vv (x 15):=by simp only [vv,nuclei,List.map,List.sum_cons,List.sum_nil];/-> ⊢ 0 ≤ 4 / ‖x 15 - !₂[0, 3.169, 0.577]‖ + (5 / ‖x 15 - !₂[0, 0, -0.973]‖ + (4 / ‖x 15 - !₂[0, -3.169, 0.577]‖ + (1 / ‖x 15 - !₂[0, 5.398, 1.756]‖ + (1 / ‖x 15 - !₂[0, 0, -3.266]‖ + (1 / ‖x 15 - !₂[0, -5.398, 1.756]‖ + 0))))) -/ positivity
    have:∑j:Fin 15,1/‖x 15-x j.castSucc‖≤∑j:Fin 15,1/(30/e):=Finset.sum_le_sum fun j _=>one_div_le_one_div_of_le ep (by
      --> j : Fin 15;  x✝ : j ∈ Finset.univ  ⊢ 30 / e ≤ ‖x 15 - x j.castSucc‖
      have:‖x j.castSucc‖≤R:=(norm_le_pi_norm (ini x) j).trans (A x h)
      linarith [B x h,norm_sub_norm_le (x 15) (x j.castSucc)])
    simp at this ⊢;/-> this : ∑ x_1, ‖x 15 - x x_1.castSucc‖⁻¹ ≤ 15 * (e / 30)  ⊢ … + ∑ x_1, ‖x 15 - x x_1.castSucc‖⁻¹ ≤ … + vv (x 15) -/ linarith
  rw [integral_add (I _ W') J,integral_const_mul,N] at v
  --> v : … ≤ (∫ (a : Config 16), (molecule 15 8 nuclei).potential (ini a) * F a ^ 2) + e / 2 * 1
  have w:=pr (fun x=>(molecule 15 8 nuclei).potential x*u x^2) (f ·^2)
  --> w : ∫ (x : Config 16), (molecule 15 8 nuclei).potential (ini x) * u (ini x) ^ 2 * f (x 15) ^ 2 = (∫ (x : Config 15), (molecule 15 8 nuclei).potential x * u x ^ 2) * ∫ (y : Space), f y ^ 2
  simp only [mul_assoc,←mul_pow,m] at w
  --> w : ∫ (x : Config 16), … * (u (ini x) * f (x 15)) ^ 2 = … * 1
  rw [en T,en hu,Fin.sum_univ_castSucc]
  --> ⊢ ∑ i, (∫ (x : Config 16), gradSqOf i.castSucc F x) / 2 + (∫ (x : Config 16), gradSqOf (Fin.last 15) F x) / 2 + ∫ (x : Fin 16 → Space), (molecule 16 8 nuclei).potential x * F x ^ 2 ≤ (∑ i, (∫ (x : Config 15), gradSqOf i u x) / 2 + ∫ (x : Fin 15 → Space), (molecule 15 8 nuclei).potential x * u x ^ 2) + e
  simp only [a,b,pr _ (f ·^2),pr (u ·^2),m,n,mul_one]
  --> ⊢ ∑ x, (∫ (x_1 : Config 15), gradSqOf x u x_1) / 2 + (1 * ∫ (y : Space), gradSq f y) / 2 + … ≤ (∑ x, (∫ (x_1 : Config 15), gradSqOf x u x_1) / 2 + …) + e
  simp only [F] at v ⊢
  --> v : ∫ (x : Fin 16 → Space), (molecule 16 8 nuclei).potential x * (u (ini x) * f (x 15)) ^ 2 ≤ (∫ (a : Config 16), … * (u (ini a) * f (a 15)) ^ 2) + e / 2 * 1
  --> ⊢ … + ∫ (x : Fin 16 → Space), (molecule 16 8 nuclei).potential x * (u (ini x) * f (x 15)) ^ 2 ≤ …
  linarith
lemma upp (C:ℝ) (H:∀u,Test u→∫y,(2*vv y-2*C)*u y^2≤∫y,1*gradSq u y):quantity≤C := by
  have r:=regular_molecule 15 8 nuclei
  --> r : Regular (molecule 15 8 nuclei)
  refine sub_le_comm.1 ((regular_molecule 16 8 nuclei).le_groundEnergy_iff_states.2 fun u ⟨s,c,p,n⟩=>?_)
  --> u : (Fin 16 → Space) → ℝ;  x✝ : (molecule 16 8 nuclei).IsState u;  s : ContDiff ℝ (↑⊤) u
  --> c : HasCompactSupport u;  p : (molecule 16 8 nuclei).Allowed u
  --> n : ∫ (x : Fin 16 → Space), u x ^ 2 = 1
  --> ⊢ (molecule 15 8 nuclei).groundEnergy - C ≤ (molecule 16 8 nuclei).energy u
  have T:Test u:=⟨s,c⟩
  have i:=Fin.castSucc_injective 15
  --> i : Function.Injective Fin.castSucc
  let S:=Slice.several _ i
  have V:Weight vv:=by unfold vv;simp only [nuclei,List.map,List.sum_cons,List.sum_nil];/-> ⊢ Weight fun y => 4 / ‖y - !₂[0, 3.169, 0.577]‖ + (5 / ‖y - !₂[0, 0, -0.973]‖ + (4 / ‖y - !₂[0, -3.169, 0.577]‖ + (1 / ‖y - !₂[0, 5.398, 1.756]‖ + (1 / ‖y - !₂[0, 0, -3.266]‖ + (1 / ‖y - !₂[0, -5.398, 1.756]‖ + 0))))) -/ fun_prop
  have a:=((Slice.one (15:Fin 16)).lifts_mean T.trial.rapid (v:=fun y=>2*vv y-2*C) (by fun_prop)).le (lifts_gradSq T 15 (w:=fun _=>1) (by fun_prop)) fun x=>H _ (Slice.test _ T x)
  --> a : ∫ (x : Config 16), (2 * vv ((Slice.one 15).get x) - 2 * C) * u x ^ 2 ≤ ∫ (x : Config 16), 1 * gradSqOf 15 u x
  have b:=((S.lifts_sq T.trial.rapid).const_mul (molecule 15 8 nuclei).groundEnergy).le
    ((Slice.Lifts.sum Finset.univ fun j _=>(lifts_gradSqOf T i j (w:=fun _=>1) (by fun_prop)).div_const 2).add (S.lifts_mean T.trial.rapid r.weight)) fun x=>by
      --> x : Config (15 + 1)
      --> ⊢ (molecule 15 8 nuclei).groundEnergy * ∫ (y : Config 15), (fun y => u (S.put x y)) y ^ 2 ≤ ∑ a, (∫ (y : Config 15), 1 * gradSqOf a (fun y => u (S.put x y)) y) / 2 + ∫ (y : Config 15), (molecule 15 8 nuclei).potential y * (fun y => u (S.put x y)) y ^ 2
      have:=r.le_groundEnergy_iff.1 le_rfl _ (S.test T x) (Slice.several_pauli i p x fun _ _ h=>h)
      --> this : (molecule 15 8 nuclei).groundEnergy * ∫ (x_1 : Fin 15 → Space), u (S.put x x_1) ^ 2 ≤ (molecule 15 8 nuclei).energy fun y => u (S.put x y)
      rw [en (S.test T x)] at this
      --> this : … ≤ ∑ i, (∫ (x_1 : Config 15), gradSqOf i (fun y => u (S.put x y)) x_1) / 2 + ∫ (x_1 : Fin 15 → Space), (molecule 15 8 nuclei).potential x_1 * u (S.put x x_1) ^ 2
      simpa only [one_mul] using this
  --> b : (molecule 15 8 nuclei).groundEnergy * ∫ (x : Config (15 + 1)), u x ^ 2 ≤ ∑ a, (∫ (x : Config 16), 1 * gradSqOf a.castSucc u x) / 2 + ∫ (x : Config (15 + 1)), (molecule 15 8 nuclei).potential (S.get x) * u x ^ 2
  have W:=(regular_molecule 16 8 nuclei).weight
  --> W : Weight (molecule 16 8 nuclei).potential
  have W':Weight fun x:Config 16=>(molecule 15 8 nuclei).potential (ini x) := by
    simp only [molecule,coulomb,ini,nuclei,List.map,List.sum_cons,List.sum_nil];fun_prop
  have X:Weight fun x:Config 16=>2*vv (x 15)-2*C := by
    simp only [vv,nuclei,List.map,List.sum_cons,List.sum_nil];/-> ⊢ Weight fun x => 2 * (4 / ‖x 15 - !₂[0, 3.169, 0.577]‖ + (5 / ‖x 15 - !₂[0, 0, -0.973]‖ + (4 / ‖x 15 - !₂[0, -3.169, 0.577]‖ + (1 / ‖x 15 - !₂[0, 5.398, 1.756]‖ + (1 / ‖x 15 - !₂[0, 0, -3.266]‖ + (1 / ‖x 15 - !₂[0, -5.398, 1.756]‖ + 0)))))) - 2 * C -/ fun_prop
  have I {V:Config 16→ℝ} (h:Weight V):Integrable fun x=>V x*u x^2:=by fun_prop
  have J:=I (V:=fun _=>C) (by fun_prop)
  --> J : Integrable (fun x => C * u x ^ 2) volume
  have v:=integral_mono (I W') (((I W).add ((I X).div_const 2)).add J) fun x=>by
    --> x : Config 16
    --> ⊢ (molecule 15 8 nuclei).potential (ini x) * u x ^ 2 ≤ (((fun x => (molecule 16 8 nuclei).potential x * u x ^ 2) + fun x => (2 * vv (x 15) - 2 * C) * u x ^ 2 / 2) + fun x => C * u x ^ 2) x
    have:0≤(∑j:Fin 15,1/‖x 15-x j.castSucc‖)*u x^2:=by positivity
    simp only [Pi.add_apply,pot];/-> ⊢ … ≤ ((molecule 15 8 nuclei).potential (ini x) + ∑ j, 1 / ‖x 15 - x j.castSucc‖ - vv (x 15)) * u x ^ 2 + … + C * u x ^ 2 -/ linarith
  --> v : ∫ (x : Config 16), (molecule 15 8 nuclei).potential (ini x) * u x ^ 2 ≤ ∫ (x : Config 16), (((fun x => (molecule 16 8 nuclei).potential x * u x ^ 2) + fun x => (2 * vv (x 15) - 2 * C) * u x ^ 2 / 2) + fun x => C * u x ^ 2) x
  rw [integral_add' ((I W).add ((I X).div_const 2)) J,integral_add' (I W) ((I X).div_const 2),integral_div,integral_const_mul,n] at v
  --> v : … ≤ (∫ (a : Config 16), (molecule 16 8 nuclei).potential a * u a ^ 2) + (∫ (a : Config 16), (2 * vv (a 15) - 2 * C) * u a ^ 2) / 2 + C * 1
  simp only [one_mul,n,show ∀x,S.get x=ini x from fun _=>rfl,show ∀x:Config 16,(Slice.one 15).get x=x 15 from fun _=>rfl] at a b
  --> a : ∫ (x : Config 16), (2 * vv (x 15) - 2 * C) * u x ^ 2 ≤ ∫ (x : Config 16), gradSqOf 15 u x
  --> b : (molecule 15 8 nuclei).groundEnergy * 1 ≤ ∑ x, (∫ (x_1 : Config 16), gradSqOf x.castSucc u x_1) / 2 + ∫ (x : Config (15 + 1)), (molecule 15 8 nuclei).potential (ini x) * u x ^ 2
  rw [en T,Fin.sum_univ_castSucc,show Fin.last 15=15 from rfl];/-> ⊢ … ≤ ∑ i, (∫ (x : Config 16), gradSqOf i.castSucc u x) / 2 + (∫ (x : Config 16), gradSqOf 15 u x) / 2 + ∫ (x : Fin 16 → Space), (molecule 16 8 nuclei).potential x * u x ^ 2 -/ linarith
end
end

-- Module C
section
noncomputable section
open QM
set_option maxHeartbeats 2000000
def ww (r:ℝ):ℝ:=if r<1 then 1 else 0
def UU (Z r:ℝ):ℝ:=ww r*(2*Z/r-5*Z*r^2-Z^2*(1-r^3)^2)
lemma cut (R:Space) {V:Space→ℝ} (h:Weight V):Weight fun x=>ww ‖x-R‖*V x := by
  obtain ⟨n,h⟩:=h
  --> n : ℕ;  h : Integrable (fun x => V x / (1 + ‖x‖) ^ n) volume
  refine ⟨n,(h.indicator (measurableSet_ball (x:=R) (ε:=1))).congr (.of_forall fun x=>?_)⟩
  --> x : Space
  --> ⊢ (Metric.ball R 1).indicator (fun x => V x / (1 + ‖x‖) ^ n) x = (fun x => (fun x => ww ‖x - R‖ * V x) x / (1 + ‖x‖) ^ n) x
  by_cases k:‖x-R‖<1 <;> simp [ww,Set.indicator,dist_eq_norm,k]
lemma w1 (R:Space):Weight fun x=>ww ‖x-R‖:=by simpa using cut R (V:=fun _=>1) (by fun_prop)
lemma w2 (Z) (R:Space):Weight fun x=>UU Z ‖x-R‖:=cut R (by fun_prop)
lemma bal {u} (h:Test u) (Z) (R:Space):∫x,UU Z ‖x-R‖*u x^2≤∫x,ww ‖x-R‖*gradSq u x := by
  have e (r:ℝ):Z*(1-(min r 1)^3)=ww r*(Z*(1-r^3)):=by
    unfold ww;split_ifs with k
    --> k : r < 1  ⊢ Z * (1 - min r 1 ^ 3) = 1 * (Z * (1 - r ^ 3))
    · simp [k.le]
    --> k : ¬r < 1  ⊢ Z * (1 - min r 1 ^ 3) = 0 * (Z * (1 - r ^ 3))
    · simp [not_lt.1 k]
  refine barta_radial (g:=fun r=>Z*(1-(min r 1)^3)) (g':=fun r=>ww r*(Z* -(3*r^2))) h R (Set.countable_singleton 1) (by fun_prop) ?_ ?_ (cut R (by fun_prop)) (w1 R) (w2 Z R) ?_
  --> ⊢ ∀ r > 0, r ∉ {1} → HasDerivAt (fun r => Z * (1 - min r 1 ^ 3)) (ww r * (Z * -(3 * r ^ 2))) r
  · intro r _ n
    --> r : ℝ;  a✝ : r > 0;  n : r ∉ {1}
    rcases lt_or_gt_of_ne (show r≠1 from n) with k|k
    --> k : r < 1
    · refine ((((hasDerivAt_pow 3 r).const_sub 1).const_mul Z).congr_deriv (by simp [ww,k])).congr_of_eventuallyEq ?_
      --> ⊢ (fun r => Z * (1 - min r 1 ^ 3)) =ᶠ[nhds r] fun y => Z * (1 - y ^ 3)
      filter_upwards [gt_mem_nhds k] with y l;/-> y : ℝ;  l : y < 1  ⊢ Z * (1 - min y 1 ^ 3) = Z * (1 - y ^ 3) -/ simp [l.le]
    --> k : 1 < r
    · refine ((hasDerivAt_const r (0:ℝ)).congr_deriv (by simp [ww,k.not_gt])).congr_of_eventuallyEq ?_
      --> ⊢ (fun r => Z * (1 - min r 1 ^ 3)) =ᶠ[nhds r] fun x => 0
      filter_upwards [lt_mem_nhds k] with y l;/-> y : ℝ;  l : 1 < y  ⊢ Z * (1 - min y 1 ^ 3) = 0 -/ simp [l.le]
  --> ⊢ Weight fun x => Z * (1 - min ‖x - R‖ 1 ^ 3) / ‖x - R‖
  · simp only [e,mul_div_assoc (ww _)];/-> ⊢ Weight fun x => ww ‖x - R‖ * (Z * (1 - ‖x - R‖ ^ 3) / ‖x - R‖) -/ exact cut R (by fun_prop)
  --> ⊢ ∀ (x : Space), ∀ r > 0, ‖x - R‖ = r → 0 ≤ ww ‖x - R‖ ∧ (ww ‖x - R‖ = 0 → Z * (1 - min r 1 ^ 3) = 0) ∧ UU Z ‖x - R‖ ≤ ww r * (Z * -(3 * r ^ 2)) + 2 * (Z * (1 - min r 1 ^ 3)) / r - (Z * (1 - min r 1 ^ 3)) ^ 2 / ww ‖x - R‖
  · intro x r p q
    --> x : Space;  r : ℝ;  p : r > 0;  q : ‖x - R‖ = r
    simp only [q,e,UU];unfold ww
    --> ⊢ (0 ≤ if r < 1 then 1 else 0) ∧ ((if r < 1 then 1 else 0) = 0 → (if r < 1 then 1 else 0) * (Z * (1 - r ^ 3)) = 0) ∧ (if r < 1 then 1 else 0) * (2 * Z / r - 5 * Z * r ^ 2 - Z ^ 2 * (1 - r ^ 3) ^ 2) ≤ (if r < 1 then 1 else 0) * (Z * -(3 * r ^ 2)) + 2 * ((if r < 1 then 1 else 0) * (Z * (1 - r ^ 3))) / r - ((if r < 1 then 1 else 0) * (Z * (1 - r ^ 3))) ^ 2 / if r < 1 then 1 else 0
    split_ifs
    --> h✝ : r < 1
    --> ⊢ 0 ≤ 1 ∧ (1 = 0 → 1 * (Z * (1 - r ^ 3)) = 0) ∧ 1 * … ≤ 1 * (Z * -(3 * r ^ 2)) + 2 * (1 * (Z * (1 - r ^ 3))) / r - (1 * (Z * (1 - r ^ 3))) ^ 2 / 1
    · refine ⟨by simp,by simp,le_of_eq ?_⟩;field_simp;/-> ⊢ Z * (2 - r ^ 3 * 5 - Z * r * (1 - r ^ 3) ^ 2) = Z * (-(r ^ 3 * 3) + 2 * (1 - r ^ 3) - Z * r * (1 - r ^ 3) ^ 2) -/ ring
    --> h✝ : ¬r < 1
    --> ⊢ 0 ≤ 0 ∧ (0 = 0 → 0 * (Z * (1 - r ^ 3)) = 0) ∧ 0 * … ≤ 0 * (Z * -(3 * r ^ 2)) + 2 * (0 * (Z * (1 - r ^ 3))) / r - (0 * (Z * (1 - r ^ 3))) ^ 2 / 0
    · simp
def ZZ:Fin 6→ℝ:=![4,5,4,1,1,1]
def PP:Fin 6→Space:=![!₂[0,3.169,0.577],!₂[0,0,-0.973],!₂[0,-3.169,0.577],!₂[0,5.398,1.756],!₂[0,0,-3.266],!₂[0,-5.398,1.756]]
def DD:Fin 6→Fin 6→ℝ:=![![0,3.527,6.33,2.52,4.98,8.6],![3.527,0,3.527,6.04,2.293,6.04],![6.33,3.527,0,8.6,4.98,2.52],![2.52,6.04,8.6,0,7,10],![4.98,2.293,4.98,7,0,7],![8.6,6.04,2.52,10,7,0]]
lemma dd (i j):DD i j≤‖PP i-PP j‖:=by
  rw [EuclideanSpace.norm_eq];apply Real.le_sqrt_of_sq_le
  --> ⊢ DD i j ^ 2 ≤ ∑ i_1, ‖(PP i - PP j).ofLp i_1‖ ^ 2
  fin_cases i <;> fin_cases j <;> simp [DD,PP,Fin.sum_univ_three] <;> norm_num
lemma d2 (i j) (h:j≠i):2<DD i j:=by
  fin_cases i <;> fin_cases j <;> first | exact absurd rfl h | norm_num [DD]
lemma pt (r:Fin 6→ℝ) (p:∀i,0≤r i) (t:∀i j,DD i j≤r i+r j):∑i,ww (r i)≤1∧∑i,(2*ZZ i/r i-UU (ZZ i) (r i))≤33.68:=by
  have z (i):0≤2*ZZ i:=by fin_cases i <;> norm_num [ZZ]
  by_cases h:∃i,r i<1
  --> h : ∃ i, r i < 1
  · obtain ⟨i,h⟩:=h
    --> i : Fin 6;  h : r i < 1
    have o (j) (n:j≠i):ww (r j)=0:=if_neg (by linarith [t i j,d2 i j n])
    have w:ww (r i)=1:=if_pos h
    refine ⟨by rw [Fintype.sum_eq_single i o,w],?_⟩
    --> ⊢ ∑ i, (2 * ZZ i / r i - UU (ZZ i) (r i)) ≤ 33.68
    have K (b:ℝ) (l:r i≤b) (m:b≤1):∑i,(2*ZZ i/r i-UU (ZZ i) (r i))≤∑j,if j=i then 5*ZZ i*r i^2+ZZ i^2*(1-r i^3)^2 else 2*ZZ j/(DD i j-b):=by
      refine Finset.sum_le_sum fun j _=>?_
      --> j : Fin 6;  x✝ : j ∈ Finset.univ  ⊢ 2 * ZZ j / r j - UU (ZZ j) (r j) ≤ …
      split_ifs with n
      --> n : j = i  ⊢ 2 * ZZ j / r j - UU (ZZ j) (r j) ≤ 5 * ZZ i * r i ^ 2 + ZZ i ^ 2 * (1 - r i ^ 3) ^ 2
      · rw [n,UU,w];/-> ⊢ 2 * ZZ i / r i - 1 * (2 * ZZ i / r i - 5 * ZZ i * r i ^ 2 - ZZ i ^ 2 * (1 - r i ^ 3) ^ 2) ≤ … -/ linarith
      --> n : ¬j = i  ⊢ 2 * ZZ j / r j - UU (ZZ j) (r j) ≤ 2 * ZZ j / (DD i j - b)
      · rw [UU,o j n,zero_mul,sub_zero]
        --> ⊢ 2 * ZZ j / r j ≤ 2 * ZZ j / (DD i j - b)
        exact div_le_div_of_nonneg_left (z j) (by linarith [d2 i j n]) (by linarith [t i j])
    have q:=p i
    --> q : 0 ≤ r i
    generalize r i=s at K q h
    --> s : ℝ
    --> K : ∀ (b : ℝ), s ≤ b → b ≤ 1 → … ≤ ∑ j, if j = i then 5 * ZZ i * s ^ 2 + ZZ i ^ 2 * (1 - s ^ 3) ^ 2 else 2 * ZZ j / (DD i j - b)
    --> q : 0 ≤ s;  h : s < 1
    have a:s^2≤1:=pow_le_one₀ q h.le
    have b:s^6≤ s^3:=pow_le_pow_of_le_one q h.le (by norm_num)
    have c:=pow_nonneg q 3
    --> c : 0 ≤ s ^ 3
    clear o w
    rcases le_total s 0.55 with l|l
    --> l : s ≤ 0.55
    · refine (K _ l (by norm_num)).trans ?_
      --> ⊢ (∑ j, if j = i then 5 * ZZ i * s ^ 2 + ZZ i ^ 2 * (1 - s ^ 3) ^ 2 else 2 * ZZ j / (DD i j - 0.55)) ≤ 33.68
      have:s^3≤0.55^3:=by gcongr
      have:=mul_le_mul_of_nonneg_left this c
      --> this : s ^ 3 * s ^ 3 ≤ s ^ 3 * 0.55 ^ 3
      have:0≤(s-0.4)^2*(s+0.2):=by positivity
      fin_cases i <;> simp [Fin.sum_univ_six,ZZ,DD] <;> norm_num <;> linarith
    --> l : 0.55 ≤ s
    · refine (K 1 h.le le_rfl).trans ?_
      --> ⊢ (∑ j, if j = i then 5 * ZZ i * s ^ 2 + ZZ i ^ 2 * (1 - s ^ 3) ^ 2 else 2 * ZZ j / (DD i j - 1)) ≤ 33.68
      have:0≤ s^2*((1-s)*(s^3+s^2+s-1)):=mul_nonneg (sq_nonneg s) (mul_nonneg (by linarith) (by nlinarith))
      fin_cases i <;> simp [Fin.sum_univ_six,ZZ,DD] <;> norm_num <;> linarith
  --> h : ¬∃ i, r i < 1
  · rw [not_exists] at h
    --> h : ∀ (x : Fin 6), ¬r x < 1
    simp only [UU,ww,h,if_false,zero_mul,sub_zero]
    --> ⊢ ∑ i, 0 ≤ 1 ∧ ∑ x, 2 * ZZ x / r x ≤ 33.68
    refine ⟨by simp,(Finset.sum_le_sum fun i _=>div_le_self (z i) (not_lt.1 (h i))).trans ?_⟩
    --> ⊢ ∑ i, 2 * ZZ i ≤ 33.68
    norm_num [Fin.sum_univ_succ,ZZ]
lemma oneb (u:Space→ℝ) (h:Test u):∫y,((∑i,2*ZZ i/‖y-PP i‖)-33.68)*u y^2≤∫y,1*gradSq u y:=by
  have P (y:Space):=pt (‖y-PP ·‖) (fun _=>norm_nonneg _) fun i j=>(dd i j).trans (by simpa only [dist_eq_norm] using dist_triangle_left (PP i) (PP j) y)
  --> P : ∀ (y : Space), ∑ i, ww ‖y - PP i‖ ≤ 1 ∧ ∑ i, (2 * ZZ i / ‖y - PP i‖ - UU (ZZ i) ‖y - PP i‖) ≤ 33.68
  have I {V:Space→ℝ} (w:Weight V):Integrable fun x=>V x*u x^2:=by fun_prop
  have J {V:Space→ℝ} (w:Weight V):Integrable fun x=>V x*gradSq u x:=by unfold gradSq;/-> ⊢ Integrable (fun x => V x * ∑ k, pd (unit k) u x ^ 2) volume -/ fun_prop
  have a:=Finset.sum_le_sum (s:=.univ) fun i _=>bal h (ZZ i) (PP i)
  --> a : ∑ i, ∫ (x : Space), UU (ZZ i) ‖x - PP i‖ * u x ^ 2 ≤ ∑ i, ∫ (x : Space), ww ‖x - PP i‖ * gradSq u x
  rw [←integral_finsetSum _ fun i _=>I (w2 _ _),←integral_finsetSum _ fun i _=>J (w1 _)] at a
  --> a : ∫ (a : Space), ∑ i, UU (ZZ i) ‖a - PP i‖ * u a ^ 2 ≤ ∫ (a : Space), ∑ i, ww ‖a - PP i‖ * gradSq u a
  refine le_trans (integral_mono (I (by fun_prop)) (integrable_finsetSum _ fun i _=>I (w2 _ _)) fun y=>?_) (a.trans (integral_mono (integrable_finsetSum _ fun i _=>J (w1 _)) (J (by fun_prop)) fun y=>?_))
  --> y : Space  ⊢ (∑ i, 2 * ZZ i / ‖y - PP i‖ - 33.68) * u y ^ 2 ≤ ∑ i, UU (ZZ i) ‖y - PP i‖ * u y ^ 2
  all_goals simp only [←Finset.sum_mul];apply mul_le_mul_of_nonneg_right
  --> ⊢ ∑ i, 2 * ZZ i / ‖y - PP i‖ - 33.68 ≤ ∑ i, UU (ZZ i) ‖y - PP i‖
  · have:=(P y).2;rw [Finset.sum_sub_distrib] at this;/-> this : ∑ x, 2 * ZZ x / ‖y - PP x‖ - ∑ x, UU (ZZ x) ‖y - PP x‖ ≤ 33.68 -/ linarith
  --> ⊢ 0 ≤ u y ^ 2
  · positivity
  --> ⊢ ∑ i, ww ‖y - PP i‖ ≤ 1
  · exact (P y).1
  --> ⊢ 0 ≤ gradSq u y
  · unfold gradSq;/-> ⊢ 0 ≤ ∑ k, pd (unit k) u y ^ 2 -/ positivity
end
end

-- Module Main
section
theorem main : Facts → Claim (0) ∧ ¬Claim (16.8401) :=
  fun _=>⟨low,fun h=>by
    --> ⊢ False
    have:=upp 16.84 fun u t=>le_trans (le_of_eq (by
      --> u : Space → ℝ;  t : QM.Test u
      --> ⊢ ∫ (y : Space), (2 * vv y - 2 * 16.84) * u y ^ 2 = ∫ (y : Space), (∑ i, 2 * ZZ i / ‖y - PP i‖ - 33.68) * u y ^ 2
      congr 1;ext y;congr 1
      --> y : Space  ⊢ 2 * vv y - 2 * 16.84 = ∑ i, 2 * ZZ i / ‖y - PP i‖ - 33.68
      simp [vv,nuclei,Fin.sum_univ_six,ZZ,PP];ring)) (oneb u t)
    --> this : quantity ≤ 16.84
    unfold Claim at h;/-> h : 16.8401 ≤ quantity -/ linarith⟩
end
```
